# Be₂²⁺: mass polarisation: bounds proved in Lean

## Problem

I want rigorous lower and upper bounds on the correlation of the electrons' momenta, which sets the specific mass shift, in the ground state of Be₂²⁺ with its nuclei 8 bohr apart. That is the mean of pᵢ · pⱼ summed over the pairs of electrons, in atomic units. The Hamiltonian is the nonrelativistic Coulomb one, with fixed point nuclei, whose positions the Lean file below gives in bohr. If the lowest level is degenerate, I want the least value over its real wave functions.

## Result

The exact value is between -198.433 and 304.081.

## The claim in Lean 4

```lean
import Mathlib

open MeasureTheory

abbrev Space := EuclideanSpace ℝ (Fin 3)

/-- `N` quantum particles: their masses, their potential energy, and a condition on their wave function. -/
structure Particles (N : ℕ) where
  mass : Fin N → ℝ
  potential : (Fin N → Space) → ℝ
  Allowed : ((Fin N → Space) → ℝ) → Prop

def Particles.IsState {N : ℕ} (S : Particles N) (ψ : (Fin N → Space) → ℝ) : Prop :=
  ContDiff ℝ (⊤ : ℕ∞) ψ ∧ HasCompactSupport ψ ∧ S.Allowed ψ ∧ ∫ x, ψ x ^ 2 = 1

noncomputable def kinetic {N : ℕ} (mass : Fin N → ℝ) (ψ : (Fin N → Space) → ℝ)
    (x : Fin N → Space) : ℝ :=
  ∑ i, ∑ k, fderiv ℝ ψ x (Pi.single i (EuclideanSpace.single k 1)) ^ 2 / (2 * mass i)

noncomputable def Particles.energy {N : ℕ} (S : Particles N) (ψ : (Fin N → Space) → ℝ) : ℝ :=
  ∫ x, (kinetic S.mass ψ x + S.potential x * ψ x ^ 2)

noncomputable def Particles.groundEnergy {N : ℕ} (S : Particles N) : ℝ :=
  sInf (S.energy '' {ψ | S.IsState ψ})

/-- The Pauli principle for electrons, of which the first `up` have spin up and the rest spin down. -/
def Pauli {N : ℕ} (up : ℕ) (ψ : (Fin N → Space) → ℝ) : Prop :=
  ∀ i j : Fin N, i ≠ j → (i.val < up ↔ j.val < up) → ∀ x, ψ (x ∘ Equiv.swap i j) = -ψ x

/-- The Coulomb energy of electrons at `x`, among nuclei given as (charge, position). -/
noncomputable def coulomb {N : ℕ} (nuclei : List (ℝ × Space)) (x : Fin N → Space) : ℝ :=
  ∑ i, ((∑ j ∈ Finset.Iio i, 1 / ‖x i - x j‖) - (nuclei.map fun n => n.1 / ‖x i - n.2‖).sum)

/-- The Coulomb repulsion of the nuclei, with each pair counted once. -/
noncomputable def nuclearRepulsion : List (ℝ × Space) → ℝ
  | [] => 0
  | n :: rest => (rest.map fun m => n.1 * m.1 / ‖n.2 - m.2‖).sum + nuclearRepulsion rest

/-- `N` electrons, `up` of them with spin up, among fixed nuclei. -/
noncomputable def molecule (N up : ℕ) (nuclei : List (ℝ × Space)) : Particles N where
  mass _ := 1
  potential x := coulomb nuclei x + nuclearRepulsion nuclei
  Allowed := Pauli up

/-- The same particles, with a further condition on their wave function. -/
def Particles.restrict {N : ℕ} (S : Particles N) (P : ((Fin N → Space) → ℝ) → Prop) : Particles N :=
  { S with Allowed := fun ψ => S.Allowed ψ ∧ P ψ }

/-- The same particles, with `V` added to their potential energy. -/
def Particles.perturb {N : ℕ} (S : Particles N) (V : (Fin N → Space) → ℝ) : Particles N :=
  { S with potential := fun x => S.potential x + V x }

/-- The energy levels, by the min-max principle. They are counted from 0, with multiplicity. -/
noncomputable def Particles.level {N : ℕ} (S : Particles N) (k : ℕ) : ℝ :=
  sInf {E | ∃ ψ : Fin (k + 1) → (Fin N → Space) → ℝ, ∀ c : Fin (k + 1) → ℝ, ∑ a, c a ^ 2 = 1 →
    S.IsState (∑ a, c a • ψ a) ∧ S.energy (∑ a, c a • ψ a) ≤ E}

noncomputable def mean {N : ℕ} (f ψ : (Fin N → Space) → ℝ) : ℝ :=
  ∫ x, f x * ψ x ^ 2

/-- The value of `A` in the ground state, or its least value if there are several: the lower limit of
`A ψ` as the energy of `ψ` tends to the lowest. -/
noncomputable def Particles.groundValue {N : ℕ} (S : Particles N) (A : ((Fin N → Space) → ℝ) → ℝ) : ℝ :=
  sSup {a | ∃ ε > 0, ∀ ψ, S.IsState ψ → S.energy ψ ≤ S.groundEnergy + ε → a ≤ A ψ}

/-- The mean of pᵢ · pⱼ, summed over the pairs of electrons. -/
noncomputable def momentumCorrelation {N : ℕ} (ψ : (Fin N → Space) → ℝ) : ℝ :=
  ∫ x, ∑ i, ∑ j ∈ Finset.Iio i, ∑ k,
    fderiv ℝ ψ x (Pi.single i (EuclideanSpace.single k 1)) *
      fderiv ℝ ψ x (Pi.single j (EuclideanSpace.single k 1))

noncomputable def nuclei : List (ℝ × Space) :=
  [(4, !₂[0, 0, -4]), (4, !₂[0, 0, 4])]

noncomputable def quantity : ℝ :=
  (molecule 6 3 nuclei).groundValue momentumCorrelation

def Claim (bound : ℝ) : Prop :=
  bound ≤ quantity
```

No numerical facts are assumed, so `Facts` below is just `True`.

## Proof

Comments that start with `-->` or `/->` are Lean's own output: what is new in the first goal and its hypotheses before the next tactic, apart from very long entries. In them, … is a subterm that hasn't changed since that goal or hypothesis was last shown.

```lean
set_option maxHeartbeats 2000000
noncomputable section
open Filter Topology
abbrev X := Fin 6 → Space
abbrev ek (k : Fin 3) : Space := EuclideanSpace.single k 1
def D (ψ : X → ℝ) (i : Fin 6) (k : Fin 3) (x : X) := fderiv ℝ ψ x (Pi.single i (ek k))
abbrev M := molecule 6 3 nuclei
lemma poly (s p S t : ℝ) (hs : 8 ≤ s) (hp : 0 ≤ p) (h : S=s^2-2*p) (t0 : 0 ≤ t) (t1 : t ≤ 4*p)
 (t2 : 64+s^2-2*S ≤ t) : 2*s*S+t*(s-4.8*p) ≤ 0.268*S^2 := by
  have s0 : 0<s := by linarith
  obtain ⟨u,rfl⟩ : ∃ u, S=u*s := ⟨S/s,by field_simp⟩
  --> ⊢ 2 * s * (u * s) + t * (s - 4.8 * p) ≤ 0.268 * (u * s) ^ 2
  have q : (8-u)*s ≤ 2*p := by nlinarith
  suffices t*(s-4.8*p) ≤ (0.268*u^2-2*u)*s^2 by linarith
  by_cases c : 0 ≤ s-4.8*p
  --> c : 0 ≤ s - 4.8 * p
  · have : 7.58 ≤ u := by nlinarith
    have a : 5/24 ≤ 0.268*u^2-2*u := by nlinarith
    linarith [mul_le_mul_of_nonneg_right t1 c,sq_nonneg (s-9.6*p),mul_le_mul_of_nonneg_right a (sq_nonneg s)]
  --> c : ¬0 ≤ s - 4.8 * p
  by_cases d : 7.5 ≤ u
  --> d : 7.5 ≤ u
  · have a : 0 ≤ 0.268*u^2-2*u := by nlinarith
    exact (mul_nonpos_of_nonneg_of_nonpos t0 (by linarith)).trans (by positivity)
  --> d : ¬7.5 ≤ u
  have a : 2*s*(8-u) ≤ t := by linarith [sq_nonneg (s-8)]
  have b : s*(2.4*(8-u)-1) ≤ 4.8*p-s := by linarith
  have e := mul_le_mul a b (mul_nonneg s0.le (by linarith)) t0
  --> e : 2 * s * (8 - u) * (s * (2.4 * (8 - u) - 1)) ≤ t * (4.8 * p - s)
  have f : 0 ≤ 0.268*u^2-2*u+2*(8-u)*(2.4*(8-u)-1) := by linarith [sq_nonneg (u-7.5)]
  linarith [mul_nonneg f (sq_nonneg s)]
def v (c : ℝ) (y : Space) (k : Fin 3) := y k - if k=2 then c else 0
def r (e c : ℝ) (y : Space) := √(∑ k, v c y k^2+e)
def gg (a b u w : ℝ) := (b^2*(u/a)+a^2*(w/b))/(a^2+b^2)
def dd (a b u w : ℝ) := (b^2/a+a^2/b)/(a^2+b^2)
 -u^2*(b^2/a^3/(a^2+b^2)+2*b^2/a/(a^2+b^2)^2)
 -w^2*(a^2/b^3/(a^2+b^2)+2*a^2/b/(a^2+b^2)^2)+u*w*(2*(a+b)/(a^2+b^2)^2)
def g (e : ℝ) (k : Fin 3) (y : Space) := gg (r e (-4) y) (r e 4 y) (v (-4) y k) (v 4 y k)
def dg (e : ℝ) (k : Fin 3) (y : Space) := dd (r e (-4) y) (r e 4 y) (v (-4) y k) (v 4 y k)
lemma rp {e} (h : 0<e) (c y) : 0<r e c y := by unfold r; /-> ⊢ 0 < √(∑ k, v c y k ^ 2 + e) -/ positivity
@[fun_prop] lemma vc (c k) : Continuous (fun y => v c y k) := by unfold v; /-> ⊢ Continuous fun y => y.ofLp k - if k = 2 then c else 0 -/ fun_prop
@[fun_prop] lemma rc (e c) : Continuous (r e c) := by unfold r; /-> ⊢ Continuous fun y => √(∑ k, v c y k ^ 2 + e) -/ fun_prop
lemma gc {e} (h : 0<e) (k) : Continuous (g e k) ∧ Continuous (dg e k) := by
  unfold g dg gg dd
  constructor <;> fun_prop (disch := intro y; have := rp h 4 y; have := rp h (-4) y; positivity)
lemma gd {e} (h : 0<e) (k y) : HasDerivAt (fun t : ℝ => g e k (y+t•ek k)) (dg e k y) 0 := by
  have V (c l) : HasDerivAt (fun t : ℝ => v c (y+t•ek k) l) (if l=k then 1 else 0) 0 := by
    by_cases q : l=k
    --> q : l = k
    · simpa [v,q] using (hasDerivAt_id' (0:ℝ)).const_add (y k)
    --> q : ¬l = k
    · simpa [v,q] using hasDerivAt_const (0:ℝ) (y l)
  have R (c) : HasDerivAt (fun t : ℝ => r e c (y+t•ek k)) (v c y k/r e c y) 0 := by
    refine (((HasDerivAt.fun_sum (u:=Finset.univ) fun l _ => (V c l).fun_pow 2).add_const e).sqrt (by positivity)).congr_deriv ?_
    --> ⊢ (∑ i, ↑2 * v c (y + 0 • ek k) i ^ (2 - 1) * if i = k then 1 else 0) / (2 * √(∑ i, v c (y + 0 • ek k) i ^ 2 + e)) = v c y k / r e c y
    simp [r]; /-> ⊢ 2 * v c y k / (2 * √(∑ x, v c y x ^ 2 + e)) = v c y k / √(∑ k, v c y k ^ 2 + e) -/ ring
  have a := rp h (-4) y
  --> a : 0 < r e (-4) y
  have b := rp h 4 y
  --> b : 0 < r e 4 y
  refine (((((R 4).fun_pow 2).fun_mul ((V (-4) k).fun_div (R (-4)) (rp h _ _).ne')).fun_add (((R (-4)).fun_pow 2).fun_mul ((V 4 k).fun_div (R 4) (rp h _ _).ne'))).fun_div (((R (-4)).fun_pow 2).fun_add ((R 4).fun_pow 2)) (by simp only [zero_smul,add_zero]; positivity)).congr_deriv ?_
  simp [dg,dd]; field_simp; ring
lemma alg (a b K : ℝ) (u w : Fin 3 → ℝ) (ha : 0<a) (hb : 0<b) (hK : 4.8 ≤ K)
 (hu : ∑ k,u k^2 ≤ a^2) (hw : ∑ k,w k^2 ≤ b^2) (h : ∑ k,u k^2+∑ k,w k^2-2*∑ k,u k*w k=64) :
 2*(1/a+1/b)-K-0.268 ≤ ∑ k,dd a b (u k) (w k)-K*∑ k,gg a b (u k) (w k)^2 := by
  have cs : (∑ k,u k*w k)^2 ≤ (a*b)^2 := (Finset.sum_mul_sq_le_sq_mul_sq _ _ _).trans (by rw [mul_pow]; /-> ⊢ (∑ i, u i ^ 2) * ∑ i, w i ^ 2 ≤ a ^ 2 * b ^ 2 -/ gcongr)
  obtain ⟨c1,c2⟩ := abs_le_of_sq_le_sq' cs (by positivity)
  --> c1 : -(a * b) ≤ ∑ k, u k * w k;  c2 : ∑ k, u k * w k ≤ a * b
  obtain ⟨t,ht⟩ : ∃ t,t=2*(a*b-∑ k,u k*w k) := ⟨_,rfl⟩
  have t0 : 0 ≤ t := by linarith
  have P := poly (a+b) (a*b) (a^2+b^2) t (by nlinarith) (by positivity) (by ring) t0 (by linarith) (by linarith)
  --> P : 2 * (a + b) * (a ^ 2 + b ^ 2) + t * (a + b - 4.8 * (a * b)) ≤ 0.268 * (a ^ 2 + b ^ 2) ^ 2
  replace P := sub_nonneg.2 P
  --> P : 0 ≤ 0.268 * (a ^ 2 + b ^ 2) ^ 2 - (2 * (a + b) * (a ^ 2 + b ^ 2) + t * (a + b - 4.8 * (a * b)))
  replace hu := sub_nonneg.2 hu
  --> hu : 0 ≤ a ^ 2 - ∑ k, u k ^ 2
  replace hw := sub_nonneg.2 hw
  --> hw : 0 ≤ b ^ 2 - ∑ k, w k ^ 2
  have A : 0 ≤ 1-t*a*b/(a^2+b^2)^2-∑ k,gg a b (u k) (w k)^2 := by
    refine le_of_le_of_eq (b:=((a^2-∑ k,u k^2)*b^4/a^2+(b^2-∑ k,w k^2)*a^4/b^2)/(a^2+b^2)^2) (by positivity) ?_
    --> ⊢ ((a ^ 2 - ∑ k, u k ^ 2) * b ^ 4 / a ^ 2 + (b ^ 2 - ∑ k, w k ^ 2) * a ^ 4 / b ^ 2) / (a ^ 2 + b ^ 2) ^ 2 = …
    simp only [ht,gg,Fin.sum_univ_three]; field_simp; /-> ⊢ (a ^ 2 - (u 0 ^ 2 + u 1 ^ 2 + u 2 ^ 2)) * b ^ 6 + a ^ 6 * (b ^ 2 - (w 0 ^ 2 + w 1 ^ 2 + w 2 ^ 2)) = a ^ 2 * b ^ 2 * ((a ^ 2 + b ^ 2) ^ 2 - a * b * 2 * (a * b - (u 0 * w 0 + u 1 * w 1 + u 2 * w 2))) - ((u 0 * b ^ 3 + a ^ 3 * w 0) ^ 2 + (u 1 * b ^ 3 + a ^ 3 * w 1) ^ 2 + (u 2 * b ^ 3 + a ^ 3 * w 2) ^ 2) -/ ring
  have B : 0 ≤ (a^2-∑ k,u k^2)*(b^2/a^3/(a^2+b^2)+2*b^2/a/(a^2+b^2)^2)+(b^2-∑ k,w k^2)*(a^2/b^3/(a^2+b^2)+2*a^2/b/(a^2+b^2)^2) := by positivity
  have C : 0 ≤ ∑ k,dd a b (u k) (w k)-2*(1/a+1/b)+0.268+4.8*(t*a*b/(a^2+b^2)^2) := by
    refine (add_nonneg B (div_nonneg P (sq_nonneg (a^2+b^2)))).trans_eq ?_
    --> ⊢ (a ^ 2 - ∑ k, u k ^ 2) * (b ^ 2 / a ^ 3 / (a ^ 2 + b ^ 2) + 2 * b ^ 2 / a / (a ^ 2 + b ^ 2) ^ 2) + (b ^ 2 - ∑ k, w k ^ 2) * (a ^ 2 / b ^ 3 / (a ^ 2 + b ^ 2) + 2 * a ^ 2 / b / (a ^ 2 + b ^ 2) ^ 2) + (0.268 * (a ^ 2 + b ^ 2) ^ 2 - (2 * (a + b) * (a ^ 2 + b ^ 2) + t * (a + b - 4.8 * (a * b)))) / (a ^ 2 + b ^ 2) ^ 2 = …
    simp only [ht,dd,Fin.sum_univ_three]; field_simp; ring
  have : 0 ≤ t*a*b/(a^2+b^2)^2 := by positivity
  linarith [mul_nonneg (sub_nonneg.2 hK) (add_nonneg A this)]
lemma one {e K : ℝ} (h : 0<e) (hK : 4.8 ≤ K) (y) : 2*(1/r e (-4) y+1/r e 4 y)-K-0.268 ≤ ∑ k,dg e k y-K*∑ k,g e k y^2 := by
  have q (c) : ∑ k,v c y k^2 ≤ r e c y^2 := by rw [r,Real.sq_sqrt (by positivity)]; /-> ⊢ ∑ k, v c y k ^ 2 ≤ ∑ k, v c y k ^ 2 + e -/ linarith
  exact alg _ _ K _ _ (rp h _ _) (rp h _ _) hK (q _) (q _) (by simp [v,Fin.sum_univ_three]; /-> ⊢ y.ofLp 0 ^ 2 + y.ofLp 1 ^ 2 + (y.ofLp 2 + 4) ^ 2 + (y.ofLp 0 ^ 2 + y.ofLp 1 ^ 2 + (y.ofLp 2 - 4) ^ 2) - 2 * (y.ofLp 0 * y.ofLp 0 + y.ofLp 1 * y.ofLp 1 + (y.ofLp 2 + 4) * (y.ofLp 2 - 4)) = 64 -/ ring)
lemma li0 : LocallyIntegrable (fun y : Space => 1/‖y‖) := by
  refine locallyIntegrable_of_norm_le_rpow (C:=1) (α:=1) (by simp) (by simp) (.of_forall fun y => by simp [Real.rpow_neg_one]) (Measurable.aestronglyMeasurable (by fun_prop))
lemma li1 (i) : LocallyIntegrable (fun x : X => 1/‖x i‖) := by
  rw [locallyIntegrable_iff]; intro K hK
  --> K : Set X;  hK : IsCompact K  ⊢ IntegrableOn (fun x => 1 / ‖x i‖) K volume
  have c (j : Fin 6) := hK.image (continuous_apply j)
  --> c : ∀ (j : Fin 6), IsCompact ((fun p => p j) '' K)
  refine IntegrableOn.mono_set (t:=Set.univ.pi fun j => (fun x : X => x j) '' K) ?_ (fun x h j _ => ⟨x,h,rfl⟩)
  --> ⊢ IntegrableOn (fun x => 1 / ‖x i‖) (Set.univ.pi fun j => (fun x => x j) '' K) volume
  rw [IntegrableOn,volume_pi,Measure.restrict_pi_pi]
  --> ⊢ Integrable (fun x => 1 / ‖x i‖) (Measure.pi fun i => volume.restrict ((fun x => x i) '' K))
  have (j : Fin 6) : IsFiniteMeasure (volume.restrict ((fun x : X => x j) '' K)) := isFiniteMeasure_restrict.2 (c j).measure_lt_top.ne
  exact integrable_comp_eval (μ:=fun j => volume.restrict ((fun x : X => x j) '' K)) (i:=i) (li0.integrableOn_isCompact (c i))
instance : (volume : Measure X).IsAddHaarMeasure := Measure.pi.isAddHaarMeasure _
lemma li2 (i c) : LocallyIntegrable (fun x : X => 1/‖x i-c‖) := …  -- left out, as it's much like another proof
lemma lil {E : Type} [NormedAddCommGroup E] [NormedSpace ℝ E] [FiniteDimensional ℝ E] [MeasurableSpace E] [BorelSpace E] (μ : Measure E) [μ.IsAddHaarMeasure] (L : E ≃ₗ[ℝ] E) (f : E → ℝ) (h : LocallyIntegrable f μ) : LocallyIntegrable (fun x => f (L x)) μ := by
  exact (locallyIntegrable_map_homeomorph L.toContinuousLinearEquiv.toHomeomorph (μ:=μ) (f:=f)).1 (by
    --> ⊢ LocallyIntegrable f (Measure.map (⇑L.toContinuousLinearEquiv.toHomeomorph) μ)
    change LocallyIntegrable _ (Measure.map L.toLinearMap μ)
    --> ⊢ LocallyIntegrable f (Measure.map (⇑↑L) μ)
    rw [Measure.map_linearMap_addHaar_eq_smul_addHaar _ L.isUnit_det'.ne_zero,locallyIntegrable_iff]
    --> ⊢ ∀ (k : Set E), IsCompact k → IntegrableOn f k (ENNReal.ofReal |(LinearMap.det ↑L)⁻¹| • μ)
    intro K hK
    --> K : Set E;  hK : IsCompact K  ⊢ IntegrableOn f K (ENNReal.ofReal |(LinearMap.det ↑L)⁻¹| • μ)
    rw [IntegrableOn,Measure.restrict_smul]
    --> ⊢ Integrable f (ENNReal.ofReal |(LinearMap.det ↑L)⁻¹| • μ.restrict K)
    exact Integrable.smul_measure (h.integrableOn_isCompact hK) ENNReal.ofReal_ne_top)
lemma li3 (i j) (h : j≠i) : LocallyIntegrable (fun x : X => 1/‖x i-x j‖) := by
  let L : X ≃ₗ[ℝ] X :=
    { toFun := fun x => x-Pi.single i (x j), invFun := fun x => x+Pi.single i (x j)
      map_add' := by intro x y; simp [Pi.single_add]; /-> x y : X  ⊢ x + y - (Pi.single i (x j) + Pi.single i (y j)) = x - Pi.single i (x j) + (y - Pi.single i (y j)) -/ abel
      map_smul' := by intro c x; /-> c : ℝ;  x : X  ⊢ c • x - Pi.single i ((c • x) j) = (RingHom.id ℝ) c • (x - Pi.single i (x j)) -/ simp [Pi.single_smul,smul_sub]
      left_inv := by intro x; /-> x : X  ⊢ (fun x => x + Pi.single i (x j)) ((fun x => x - Pi.single i (x j)) x) = x -/ simp [h]
      right_inv := by intro x; simp [h] }
  have q (x : X) : L x i=x i-x j := by simp [L]
  simpa only [q] using lil volume L _ (li1 i)
lemma r0 (c y) : r 0 c y=‖y-!₂[0,0,c]‖ := by simp [r,v,EuclideanSpace.norm_eq,Fin.sum_univ_three]
def U (e : ℝ) (x : X) := ∑ i,(1/r e (-4) (x i)+1/r e 4 (x i))
def W (x : X) := ∑ i,∑ j ∈ Finset.Iio i,1/‖x i-x j‖
def T (ψ : X → ℝ) (x : X) := ∑ i,∑ k,D ψ i k x^2/2
def A (ψ : X → ℝ) (x : X) := ∑ i,∑ j ∈ Finset.Iio i,∑ k,D ψ i k x*D ψ j k x
lemma Up (e x) : 0 ≤ U e x := by unfold U r; /-> ⊢ 0 ≤ ∑ i, (1 / √(∑ k, v (-4) (x i) k ^ 2 + e) + 1 / √(∑ k, v 4 (x i) k ^ 2 + e)) -/ positivity
section
variable {ψ : X → ℝ} (h : M.IsState ψ)
include h
lemma dc (i k) : Continuous (D ψ i k) := (h.1.continuous_fderiv (by simp)).clm_apply continuous_const
lemma ii {f : X → ℝ} (c : Continuous f) (z : ∀ x,ψ x=0 → (∀ i k,D ψ i k x=0) → f x=0) : Integrable f :=
  c.integrable_of_hasCompactSupport (HasCompactSupport.intro h.2.1 fun x hx => z x (image_eq_zero_of_notMem_tsupport hx) (by simp [D,fderiv_of_notMem_tsupport ℝ hx]))
lemma il {f : X → ℝ} (c : LocallyIntegrable f) : Integrable (fun x => f x*ψ x^2) :=
  c.integrable_smul_right_of_hasCompactSupport (h.1.continuous.pow 2) (h.2.1.comp_left (g:=fun t : ℝ => t^2) (by simp))
lemma iT : Integrable (T ψ) := ii h (by have := dc h; unfold T; fun_prop) (by intro x a b; /-> x : X;  a : ψ x = 0;  b : ∀ (i : Fin 6) (k : Fin 3), D ψ i k x = 0  ⊢ T ψ x = 0 -/ simp [T,b])
lemma iA : Integrable (A ψ) := ii h (by have := dc h; unfold A; fun_prop) (by intro x a b; /-> x : X;  a : ψ x = 0;  b : ∀ (i : Fin 6) (k : Fin 3), D ψ i k x = 0  ⊢ A ψ x = 0 -/ simp [A,b])
lemma iU : Integrable (fun x => U 0 x*ψ x^2) := il h (by
  --> ⊢ LocallyIntegrable (U 0) volume
  unfold U; simp only [r0]; /-> ⊢ LocallyIntegrable (fun x => ∑ x_1, (1 / ‖x x_1 - !₂[0, 0, -4]‖ + 1 / ‖x x_1 - !₂[0, 0, 4]‖)) volume -/ exact locallyIntegrable_finset_sum _ fun i _ => (li2 i _).add (li2 i _))
lemma iW : Integrable (fun x => W x*ψ x^2) := il h
  (locallyIntegrable_finset_sum _ fun i _ => locallyIntegrable_finset_sum _ fun j q => li3 i j (Finset.mem_Iio.1 q).ne)
lemma i2 : Integrable (fun x => ψ x^2) := integrable_of_integral_eq_one h.2.2.2
lemma en : M.energy ψ=(∫ x,T ψ x)+(∫ x,W x*ψ x^2)-4*(∫ x,U 0 x*ψ x^2)+2 := by
  have n : nuclearRepulsion nuclei=2 := by
    simp [nuclearRepulsion,nuclei,EuclideanSpace.norm_eq,Fin.sum_univ_three]; /-> ⊢ 4 * 4 / √((-4 - 4) ^ 2) = 2 -/ norm_num
  have : M.energy ψ=∫ x,T ψ x+W x*ψ x^2-4*(U 0 x*ψ x^2)+2*ψ x^2 := by
    unfold Particles.energy; congr 1; ext x
    --> x : Fin 6 → Space
    --> ⊢ kinetic M.mass ψ x + M.potential x * ψ x ^ 2 = T ψ x + W x * ψ x ^ 2 - 4 * (U 0 x * ψ x ^ 2) + 2 * ψ x ^ 2
    simp only [M,molecule,n]
    --> ⊢ kinetic (fun x => 1) ψ x + (coulomb nuclei x + 2) * ψ x ^ 2 = …
    simp only [kinetic,T,D,ek,coulomb,Finset.sum_sub_distrib,W,U,r0,nuclei,List.map,List.sum_cons,List.sum_nil,Fin.sum_univ_six,mul_one]; ring
  have a := (iT h).fun_add (iW h)
  --> a : Integrable (fun i => T ψ i + W i * ψ i ^ 2) volume
  have b := (iU h).const_mul 4
  --> b : Integrable (fun x => 4 * (U 0 x * ψ x ^ 2)) volume
  rw [this,integral_add (by exact a.sub b) ((i2 h).const_mul 2),integral_sub a b,integral_add (iT h) (iW h),integral_const_mul,integral_const_mul,h.2.2.2,mul_one]
omit h in
def Z (f : X → ℝ) := Integrable f ∧ ∫ x,f x=0
omit h in
lemma zs {n} {f : Fin n → X → ℝ} (q : ∀ i,Z (f i)) : Z (fun x => ∑ i,f i x) :=
  ⟨integrable_finset_sum _ fun i _ => (q i).1,by rw [integral_finset_sum _ fun i _ => (q i).1]; exact Finset.sum_eq_zero fun i _ => (q i).2⟩
lemma ibp (i k) {f f' : X → ℝ} (c : Continuous f) (c' : Continuous f') (d : ∀ x,HasLineDerivAt ℝ f (f' x) x (Pi.single i (ek k))) :
 Z (fun x => f x*(2*ψ x*D ψ i k x)+f' x*ψ x^2) := by
  have := dc h
  --> this : ∀ (i : Fin 6) (k : Fin 3), Continuous (D ψ i k)
  have := h.1.continuous
  --> this : Continuous ψ
  have a : Integrable (fun x => f x*(2*ψ x*D ψ i k x)) := ii h (by fun_prop) (by intro x a b; /-> x : X;  a : ψ x = 0;  b : ∀ (i : Fin 6) (k : Fin 3), D ψ i k x = 0  ⊢ f x * (2 * ψ x * D ψ i k x) = 0 -/ simp [a])
  have b := il h c'.locallyIntegrable
  --> b : Integrable (fun x => f' x * ψ x ^ 2) volume
  have p (x) : HasLineDerivAt ℝ (fun x => ψ x^2) (2*ψ x*D ψ i k x) x (Pi.single i (ek k)) := by
    simpa [D] using ((h.1.differentiable (by simp) x).hasFDerivAt.pow 2).hasLineDerivAt (Pi.single i (ek k))
  refine ⟨a.add b,?_⟩
  --> ⊢ ∫ (x : X), (fun x => f x * (2 * ψ x * D ψ i k x) + f' x * ψ x ^ 2) x = 0
  rw [integral_add a b,add_eq_zero_iff_eq_neg]
  --> ⊢ ∫ (a : X), f a * (2 * ψ a * D ψ i k a) = -∫ (a : X), f' a * ψ a ^ 2
  exact integral_bilinear_hasLineDerivAt_right_eq_neg_left_of_integrable (B:=ContinuousLinearMap.mul ℝ ℝ) b a (il h c.locallyIntegrable) (fun x _ => d x) (fun x _ => p x)
lemma low (l m K : ℝ) (hK : 4.8 ≤ K) (Q : ∀ d u : Fin 6 → ℝ,0 ≤ ∑ i,(d i^2/2+l*(∑ j ∈ Finset.Iio i,d i*d j)+4*((1+m)*u i-m*∑ j,u j)*d i+2*K*u i^2)) :
 2-12*(K+0.268) ≤ M.energy ψ+l*momentumCorrelation ψ := by
  have uc {e} (he : 0<e) : Continuous (U e) := by unfold U; /-> ⊢ Continuous fun x => ∑ i, (1 / r e (-4) (x i) + 1 / r e 4 (x i)) -/ fun_prop (disch := exact fun _ => (rp he _ _).ne')
  have B (e) (he : 0<e) : 4*(∫ x,U e x*ψ x^2) ≤ (∫ x,T ψ x)+l*(∫ x,A ψ x)+12*(K+0.268) := by
    have c1 := fun k => (gc he k).1
    --> c1 : ∀ (k : Fin 3), Continuous (g e k)
    have c2 := fun k => (gc he k).2
    --> c2 : ∀ (k : Fin 3), Continuous (dg e k)
    have z := zs fun i => zs fun k => ibp h i k (f:=fun x => (1+m)*g e k (x i)-m*∑ j,g e k (x j)) (f':=fun x => dg e k (x i)) (by fun_prop) (by fun_prop) (by
      --> i : Fin 6;  k : Fin 3
      --> ⊢ ∀ (x : X), HasLineDerivAt ℝ (fun x => (1 + m) * g e k (x i) - m * ∑ j, g e k (x j)) (dg e k (x i)) x (Pi.single i (ek k))
      intro x
      --> x : X
      have q (j) : HasDerivAt (fun t : ℝ => g e k ((x+t•(Pi.single i (ek k):X)) j)) (if j=i then dg e k (x i) else 0) 0 := by
        by_cases q : j=i
        --> q : j = i
        · simpa [q] using gd he k (x i)
        --> q : ¬j = i
        · simpa [q] using hasDerivAt_const (0:ℝ) (g e k (x j))
      refine (((q i).const_mul (1+m)).fun_sub ((HasDerivAt.fun_sum (u:=Finset.univ) fun j _ => q j).const_mul m)).congr_deriv ?_
      --> ⊢ (((1 + m) * if i = i then dg e k (x i) else 0) - m * ∑ i_1, if i_1 = i then dg e k (x i) else 0) = dg e k (x i)
      simp; /-> ⊢ (1 + m) * dg e k (x i) - m * dg e k (x i) = dg e k (x i) -/ ring)
    --> z : Z fun x => ∑ i, ∑ i_1, (((1 + m) * g e i_1 (x i) - m * ∑ j, g e i_1 (x j)) * (2 * ψ x * D ψ i i_1 x) + dg e i_1 (x i) * ψ x ^ 2)
    have a := (iA h).const_mul l
    --> a : Integrable (fun x => l * A ψ x) volume
    have b := (iT h).fun_add a
    --> b : Integrable (fun i => T ψ i + l * A ψ i) volume
    have c := (i2 h).const_mul (12*(K+0.268))
    --> c : Integrable (fun x => 12 * (K + 0.268) * ψ x ^ 2) volume
    have d := z.1.const_mul 2
    --> d : Integrable (fun x => 2 * ∑ i, ∑ i_1, (((1 + m) * g e i_1 (x i) - m * ∑ j, g e i_1 (x j)) * (2 * ψ x * D ψ i i_1 x) + dg e i_1 (x i) * ψ x ^ 2)) volume
    have I := integral_mono ((il h (uc he).locallyIntegrable).const_mul 4) ((b.fun_add c).fun_add d) (by
      --> ⊢ (fun x => 4 * (U e x * ψ x ^ 2)) ≤ fun i => T ψ i + l * A ψ i + 12 * (K + 0.268) * ψ i ^ 2 + 2 * ∑ i_1, ∑ i_2, (((1 + m) * g e i_2 (i i_1) - m * ∑ j, g e i_2 (i j)) * (2 * ψ i * D ψ i_1 i_2 i) + dg e i_2 (i i_1) * ψ i ^ 2)
      intro x
      --> x : X  ⊢ (fun x => 4 * (U e x * ψ x ^ 2)) x ≤ (fun i => …) x
      have p := Finset.sum_nonneg (s:=Finset.univ) fun k _ => Q (fun i => D ψ i k x) (fun i => g e k (x i)*ψ x)
      --> p : 0 ≤ ∑ i, ∑ i_1, (D ψ i_1 i x ^ 2 / 2 + l * ∑ j < i_1, D ψ i_1 i x * D ψ j i x + 4 * ((1 + m) * (g e i (x i_1) * ψ x) - m * ∑ j, g e i (x j) * ψ x) * D ψ i_1 i x + 2 * K * (g e i (x i_1) * ψ x) ^ 2)
      have q := Finset.sum_le_sum (s:=Finset.univ) fun i _ => mul_le_mul_of_nonneg_right (one he hK (x i)) (sq_nonneg (ψ x))
      --> q : ∑ i, (2 * (1 / r e (-4) (x i) + 1 / r e 4 (x i)) - K - 0.268) * ψ x ^ 2 ≤ ∑ i, (∑ k, dg e k (x i) - K * ∑ k, g e k (x i) ^ 2) * ψ x ^ 2
      simp only [U,T,A,Fin.sum_univ_three,Fin.sum_univ_six,Finset.sum_add_distrib] at p q ⊢
      linear_combination p+2*q)
    --> I : ∫ (x : X), 4 * (U e x * ψ x ^ 2) ≤ ∫ (x : X), T ψ x + l * A ψ x + 12 * (K + 0.268) * ψ x ^ 2 + 2 * ∑ i, ∑ i_1, (((1 + m) * g e i_1 (x i) - m * ∑ j, g e i_1 (x j)) * (2 * ψ x * D ψ i i_1 x) + dg e i_1 (x i) * ψ x ^ 2)
    rw [integral_add (b.fun_add c) d,integral_add b c,integral_add (iT h) a] at I
    --> I : ∫ (x : X), 4 * (U e x * ψ x ^ 2) ≤ (((∫ (a : X), T ψ a) + ∫ (a : X), l * A ψ a) + ∫ (a : X), 12 * (K + 0.268) * ψ a ^ 2) + ∫ (a : X), 2 * ∑ i, ∑ i_1, (((1 + m) * g e i_1 (a i) - m * ∑ j, g e i_1 (a j)) * (2 * ψ a * D ψ i i_1 a) + dg e i_1 (a i) * ψ a ^ 2)
    simp only [integral_const_mul] at I
    --> I : 4 * ∫ (a : X), U e a * ψ a ^ 2 ≤ (((∫ (a : X), T ψ a) + l * ∫ (a : X), A ψ a) + 12 * (K + 0.268) * ∫ (a : X), ψ a ^ 2) + 2 * ∫ (a : X), …
    rw [z.2,h.2.2.2] at I
    --> I : 4 * ∫ (a : X), U e a * ψ a ^ 2 ≤ ((∫ (a : X), T ψ a) + l * ∫ (a : X), A ψ a) + 12 * (K + 0.268) * 1 + 2 * 0
    linarith
  have ae (c) : ∀ᵐ x : X,∀ i,0<r 0 c (x i) := by
    rw [ae_all_iff]; intro i
    --> i : Fin 6  ⊢ ∀ᵐ (a : X), 0 < r 0 c (a i)
    filter_upwards [Measure.ae_eval_ne (fun _ : Fin 6 => (volume : Measure Space)) i !₂[0,0,c]] with x hx
    --> x : X;  hx : x i ≠ !₂[0, 0, c]  ⊢ 0 < r 0 c (x i)
    rw [r0]; /-> ⊢ 0 < ‖x i - !₂[0, 0, c]‖ -/ exact norm_pos_iff.2 (sub_ne_zero.2 hx)
  have L : Tendsto (fun e => ∫ x,U e x*ψ x^2) (𝓝[>] 0) (𝓝 (∫ x,U 0 x*ψ x^2)) := by
    refine tendsto_integral_filter_of_dominated_convergence _ ?_ ?_ (iU h) ?_
    --> ⊢ ∀ᶠ (n : ℝ) in 𝓝[>] 0, AEStronglyMeasurable (fun x => U n x * ψ x ^ 2) volume
    · exact eventually_nhdsWithin_of_forall fun e he => (il h (uc he).locallyIntegrable).1
    --> ⊢ ∀ᶠ (n : ℝ) in 𝓝[>] 0, ∀ᵐ (a : X), ‖U n a * ψ a ^ 2‖ ≤ U 0 a * ψ a ^ 2
    · refine eventually_nhdsWithin_of_forall fun e (he : 0<e) => ?_
      --> e : ℝ;  he : 0 < e  ⊢ ∀ᵐ (a : X), ‖U e a * ψ a ^ 2‖ ≤ U 0 a * ψ a ^ 2
      filter_upwards [ae 4,ae (-4)] with x a b
      --> x : X;  a : ∀ (i : Fin 6), 0 < r 0 4 (x i);  b : ∀ (i : Fin 6), 0 < r 0 (-4) (x i)
      --> ⊢ ‖U e x * ψ x ^ 2‖ ≤ U 0 x * ψ x ^ 2
      rw [Real.norm_of_nonneg (mul_nonneg (Up _ _) (sq_nonneg _))]
      --> ⊢ U e x * ψ x ^ 2 ≤ U 0 x * ψ x ^ 2
      have q (c y) : r 0 c y ≤ r e c y := by unfold r; /-> ⊢ √(∑ k, v c y k ^ 2 + 0) ≤ √(∑ k, v c y k ^ 2 + e) -/ gcongr
      exact mul_le_mul_of_nonneg_right (Finset.sum_le_sum fun i _ => add_le_add (one_div_le_one_div_of_le (b i) (q _ _)) (one_div_le_one_div_of_le (a i) (q _ _))) (sq_nonneg _)
    --> ⊢ ∀ᵐ (a : X), Tendsto (fun n => U n a * ψ a ^ 2) (𝓝[>] 0) (𝓝 (U 0 a * ψ a ^ 2))
    · filter_upwards [ae 4,ae (-4)] with x a b
      --> x : X;  a : ∀ (i : Fin 6), 0 < r 0 4 (x i);  b : ∀ (i : Fin 6), 0 < r 0 (-4) (x i)
      --> ⊢ Tendsto (fun n => U n x * ψ x ^ 2) (𝓝[>] 0) (𝓝 (U 0 x * ψ x ^ 2))
      have q (c y) : Tendsto (fun e => r e c y) (𝓝[>] 0) (𝓝 (r 0 c y)) := (show Continuous (fun e => r e c y) by unfold r; fun_prop).continuousWithinAt
      exact (tendsto_finset_sum _ fun i _ => (tendsto_const_nhds.div (q _ _) (b i).ne').add (tendsto_const_nhds.div (q _ _) (a i).ne')).mul_const _
  have := le_of_tendsto (L.const_mul 4) (eventually_nhdsWithin_of_forall B)
  --> this : 4 * ∫ (x : X), U 0 x * ψ x ^ 2 ≤ ((∫ (x : X), T ψ x) + l * ∫ (x : X), A ψ x) + 12 * (K + 0.268)
  have w : 0 ≤ ∫ x,W x*ψ x^2 := integral_nonneg fun x => by unfold W; /-> x : X  ⊢ 0 x ≤ (∑ i, ∑ j < i, 1 / ‖x i - x j‖) * ψ x ^ 2 -/ positivity
  rw [en h,show momentumCorrelation ψ=∫ x,A ψ x from rfl]; /-> ⊢ 2 - 12 * (K + 0.268) ≤ (((∫ (x : X), T ψ x) + ∫ (x : X), W x * ψ x ^ 2) - 4 * ∫ (x : X), U 0 x * ψ x ^ 2) + 2 + l * ∫ (x : X), A ψ x -/ linarith
omit h in
lemma io (i : Fin 6) (f : Fin 6 → ℝ) : ∑ j ∈ Finset.Iio i,f j=∑ j,if j < i then f j else 0 := by
  rw [←Finset.sum_filter]; congr 1; ext; simp
lemma both : -97.216 ≤ M.energy ψ+momentumCorrelation ψ/2 ∧ -58.816 ≤ M.energy ψ-momentumCorrelation ψ/5 := by
  have a := low h (1/2) 0 8 (by norm_num) (by
    --> ⊢ ∀ (d u : Fin 6 → ℝ), 0 ≤ ∑ i, (d i ^ 2 / 2 + 1 / 2 * ∑ j < i, d i * d j + 4 * ((1 + 0) * u i - 0 * ∑ j, u j) * d i + 2 * 8 * u i ^ 2)
    intro d u
    --> d u : Fin 6 → ℝ
    have : 0 ≤ ∑ i,(d i+8*u i)^2+(∑ i,d i)^2 := by positivity
    simp only [io,Fin.sum_univ_six,Fin.reduceLT,if_true,if_false] at this ⊢; /-> this : 0 ≤ (d 0 + 8 * u 0) ^ 2 + (d 1 + 8 * u 1) ^ 2 + (d 2 + 8 * u 2) ^ 2 + (d 3 + 8 * u 3) ^ 2 + (d 4 + 8 * u 4) ^ 2 + (d 5 + 8 * u 5) ^ 2 + (d 0 + d 1 + d 2 + d 3 + d 4 + d 5) ^ 2  ⊢ (long) -/ linarith)
  --> a : 2 - 12 * (8 + 0.268) ≤ M.energy ψ + 1 / 2 * momentumCorrelation ψ
  have b := low h (-1/5) (1/5) 4.8 le_rfl (by
    --> ⊢ ∀ (d u : Fin 6 → ℝ), 0 ≤ ∑ i, (d i ^ 2 / 2 + -1 / 5 * ∑ j < i, d i * d j + 4 * ((1 + 1 / 5) * u i - 1 / 5 * ∑ j, u j) * d i + 2 * 4.8 * u i ^ 2)
    intro d u
    --> d u : Fin 6 → ℝ
    have : 0 ≤ ∑ i,∑ j,(d i+4*u i-d j-4*u j)^2+32*(∑ i,u i)^2 := by positivity
    simp only [io,Fin.sum_univ_six,Fin.reduceLT,if_true,if_false] at this ⊢; linarith)
  --> b : 2 - 12 * (4.8 + 0.268) ≤ M.energy ψ + -1 / 5 * momentumCorrelation ψ
  constructor <;> linarith
lemma sc (t : ℝ) (ht : 0<t) : ∃ φ,M.IsState φ ∧ M.energy φ ≤ t^2*(∫ x,T ψ x)+t*(∫ x,W x*ψ x^2)+2 := by
  have I (f : X → ℝ) : ∫ x,t^18*f (t•x)=∫ x,f x := by
    rw [integral_const_mul,Measure.integral_comp_smul,show Module.finrank ℝ X=18 by simp [Module.finrank_pi_fintype],abs_of_pos (by positivity),smul_eq_mul]; /-> ⊢ t ^ 18 * ((t ^ 18)⁻¹ * ∫ (x : X), f x) = ∫ (x : X), f x -/ field_simp
  let φ := fun x : X => t^9*ψ (t•x)
  have s : M.IsState φ := by
    refine ⟨contDiff_const.mul (h.1.comp (contDiff_const_smul t)),(h.2.1.comp_smul ht.ne').mul_left,?_,?_⟩
    --> ⊢ M.Allowed φ
    · intro i j a b x
      --> i j : Fin 6;  a : i ≠ j;  b : ↑i < 3 ↔ ↑j < 3;  x : Fin 6 → Space  ⊢ φ (x ∘ ⇑(Equiv.swap i j)) = -φ x
      exact (congrArg (t^9*·) (h.2.2.1 i j a b (t•x))).trans (mul_neg _ _)
    --> ⊢ ∫ (x : Fin 6 → Space), φ x ^ 2 = 1
    · rw [←h.2.2.2,←I (fun x => ψ x^2)]; congr 1; ext x; simp only [φ]; /-> x : Fin 6 → Space  ⊢ (t ^ 9 * ψ (t • x)) ^ 2 = t ^ 18 * ψ (t • x) ^ 2 -/ ring
  have d (i k x) : D φ i k x=t^10*D ψ i k (t•x) := by
    have q : HasFDerivAt φ _ x := ((h.1.differentiable (by simp) (t•x)).hasFDerivAt.comp x ((hasFDerivAt_id (𝕜:=ℝ) x).const_smul t)).const_mul (t^9)
    --> q : HasFDerivAt φ (t ^ 9 • fderiv ℝ ψ (t • x) ∘SL (t • ContinuousLinearMap.id ℝ X)) x
    simp [D,q.fderiv]; /-> ⊢ t ^ 9 * (t * (fderiv ℝ ψ (t • x)) (Pi.single i (ek k))) = t ^ 10 * (fderiv ℝ ψ (t • x)) (Pi.single i (ek k)) -/ ring
  have a : ∫ x,T φ x=t^2*∫ x,T ψ x := by
    rw [←I (T ψ),←integral_const_mul]; congr 1; ext x; simp only [T,d,Fin.sum_univ_six,Fin.sum_univ_three]; /-> x : X  ⊢ (long) -/ ring
  have b : ∫ x,W x*φ x^2=t*∫ x,W x*ψ x^2 := by
    rw [←I (fun x => W x*ψ x^2),←integral_const_mul]; congr 1; ext x
    --> x : X  ⊢ W x * φ x ^ 2 = t * (t ^ 18 * (W (t • x) * ψ (t • x) ^ 2))
    have : W (t•x)=W x*t⁻¹ := by simp [W,←smul_sub,norm_smul,abs_of_pos ht,Finset.sum_mul]
    simp only [this,φ]; /-> ⊢ W x * (t ^ 9 * ψ (t • x)) ^ 2 = t * (t ^ 18 * (W x * t⁻¹ * ψ (t • x) ^ 2)) -/ field_simp
  have c : 0 ≤ ∫ x,U 0 x*φ x^2 := integral_nonneg fun x => mul_nonneg (Up _ _) (sq_nonneg _)
  exact ⟨φ,s,by rw [en s]; /-> ⊢ (((∫ (x : X), T φ x) + ∫ (x : X), W x * φ x ^ 2) - 4 * ∫ (x : X), U 0 x * φ x ^ 2) + 2 ≤ … -/ linarith⟩
end
lemma ex : ∃ ψ,M.IsState ψ := …  -- left out, as it's proved elsewhere
lemma ge2 : M.groundEnergy ≤ 2 := …  -- left out, as it's proved elsewhere
theorem main : Facts → Claim (-198.433) ∧ ¬Claim (304.081) := by
  intro _
  --> a✝ : Facts
  have G := ge2
  --> G : M.groundEnergy ≤ 2
  let S := {a : ℝ | ∃ ε>0,∀ ψ,M.IsState ψ → M.energy ψ ≤ M.groundEnergy+ε → a ≤ momentumCorrelation ψ}
  have a : -198.433∈S := ⟨0.0001,by norm_num,fun ψ h e => by linarith [(both h).1]⟩
  have b : ∀ a∈S,a ≤ 304.0809 := by
    rintro a ⟨e,he,q⟩
    --> a e : ℝ;  he : e > 0
    --> q : ∀ (ψ : (Fin 6 → Space) → ℝ), M.IsState ψ → M.energy ψ ≤ M.groundEnergy + e → a ≤ momentumCorrelation ψ
    obtain ⟨_,⟨ψ,h,rfl⟩,l⟩ := Real.lt_sInf_add_pos (Set.Nonempty.image M.energy (s:={ψ | M.IsState ψ}) ex) (lt_min he (show (0:ℝ)<0.0001 by norm_num))
    --> ψ : (Fin 6 → Space) → ℝ;  h : ψ ∈ {ψ | M.IsState ψ}
    --> l : M.energy ψ < sInf (M.energy '' {ψ | M.IsState ψ}) + min e 1e-4
    change _<M.groundEnergy+_ at l
    --> l : M.energy ψ < M.groundEnergy + min e 1e-4
    linarith [q ψ h (by linarith [min_le_left e 0.0001]),min_le_right e 0.0001,(both h).2]
  refine ⟨le_csSup ⟨_,b⟩ a,fun c => ?_⟩
  --> c : Claim 304.081  ⊢ False
  have := le_trans c (csSup_le ⟨_,a⟩ b)
  --> this : 304.081 ≤ 304.0809
  norm_num at this
end
```
